# BeLiH₂⁺: ³Δ: bounds proved in Lean

## Problem

I want rigorous lower and upper bounds on the lowest energy, in hartree, of the cluster BeLiH₂⁺, among states with the symmetry ³Δ (total spin 1, orbital angular momentum ±2 about the axis). The Hamiltonian is the nonrelativistic Coulomb one, with fixed point nuclei, and the energy includes their repulsion. The Lean file below gives their positions in bohr.

## Result

The exact value is between -72.134 and 6.669.

## The claim in Lean 4

```lean
import Mathlib

open MeasureTheory

abbrev Space := EuclideanSpace ℝ (Fin 3)

/-- `N` quantum particles: their masses, their potential energy, and a condition on their wave function. -/
structure Particles (N : ℕ) where
  mass : Fin N → ℝ
  potential : (Fin N → Space) → ℝ
  Allowed : ((Fin N → Space) → ℝ) → Prop

def Particles.IsState {N : ℕ} (S : Particles N) (ψ : (Fin N → Space) → ℝ) : Prop :=
  ContDiff ℝ (⊤ : ℕ∞) ψ ∧ HasCompactSupport ψ ∧ S.Allowed ψ ∧ ∫ x, ψ x ^ 2 = 1

noncomputable def kinetic {N : ℕ} (mass : Fin N → ℝ) (ψ : (Fin N → Space) → ℝ)
    (x : Fin N → Space) : ℝ :=
  ∑ i, ∑ k, fderiv ℝ ψ x (Pi.single i (EuclideanSpace.single k 1)) ^ 2 / (2 * mass i)

noncomputable def Particles.energy {N : ℕ} (S : Particles N) (ψ : (Fin N → Space) → ℝ) : ℝ :=
  ∫ x, (kinetic S.mass ψ x + S.potential x * ψ x ^ 2)

noncomputable def Particles.groundEnergy {N : ℕ} (S : Particles N) : ℝ :=
  sInf (S.energy '' {ψ | S.IsState ψ})

/-- The Pauli principle for electrons, of which the first `up` have spin up and the rest spin down. -/
def Pauli {N : ℕ} (up : ℕ) (ψ : (Fin N → Space) → ℝ) : Prop :=
  ∀ i j : Fin N, i ≠ j → (i.val < up ↔ j.val < up) → ∀ x, ψ (x ∘ Equiv.swap i j) = -ψ x

/-- The Coulomb energy of electrons at `x`, among nuclei given as (charge, position). -/
noncomputable def coulomb {N : ℕ} (nuclei : List (ℝ × Space)) (x : Fin N → Space) : ℝ :=
  ∑ i, ((∑ j ∈ Finset.Iio i, 1 / ‖x i - x j‖) - (nuclei.map fun n => n.1 / ‖x i - n.2‖).sum)

/-- The Coulomb repulsion of the nuclei, with each pair counted once. -/
noncomputable def nuclearRepulsion : List (ℝ × Space) → ℝ
  | [] => 0
  | n :: rest => (rest.map fun m => n.1 * m.1 / ‖n.2 - m.2‖).sum + nuclearRepulsion rest

/-- `N` electrons, `up` of them with spin up, among fixed nuclei. -/
noncomputable def molecule (N up : ℕ) (nuclei : List (ℝ × Space)) : Particles N where
  mass _ := 1
  potential x := coulomb nuclei x + nuclearRepulsion nuclei
  Allowed := Pauli up

/-- The same particles, with a further condition on their wave function. -/
def Particles.restrict {N : ℕ} (S : Particles N) (P : ((Fin N → Space) → ℝ) → Prop) : Particles N :=
  { S with Allowed := fun ψ => S.Allowed ψ ∧ P ψ }

/-- The same particles, with `V` added to their potential energy. -/
def Particles.perturb {N : ℕ} (S : Particles N) (V : (Fin N → Space) → ℝ) : Particles N :=
  { S with potential := fun x => S.potential x + V x }

/-- The energy levels, by the min-max principle. They are counted from 0, with multiplicity. -/
noncomputable def Particles.level {N : ℕ} (S : Particles N) (k : ℕ) : ℝ :=
  sInf {E | ∃ ψ : Fin (k + 1) → (Fin N → Space) → ℝ, ∀ c : Fin (k + 1) → ℝ, ∑ a, c a ^ 2 = 1 →
    S.IsState (∑ a, c a • ψ a) ∧ S.energy (∑ a, c a • ψ a) ≤ E}

noncomputable def mean {N : ℕ} (f ψ : (Fin N → Space) → ℝ) : ℝ :=
  ∫ x, f x * ψ x ^ 2

/-- The value of `A` in the ground state, or its least value if there are several: the lower limit of
`A ψ` as the energy of `ψ` tends to the lowest. -/
noncomputable def Particles.groundValue {N : ℕ} (S : Particles N) (A : ((Fin N → Space) → ℝ) → ℝ) : ℝ :=
  sSup {a | ∃ ε > 0, ∀ ψ, S.IsState ψ → S.energy ψ ≤ S.groundEnergy + ε → a ≤ A ψ}

/-- Fock's condition that the spin can't be raised. With `Pauli up`, it makes the total spin exactly `up - N / 2`. -/
def PureSpin {N : ℕ} (up : ℕ) (ψ : (Fin N → Space) → ℝ) : Prop :=
  ∀ j : Fin N, up ≤ j.val → ∀ x, ψ x = ∑ i : Fin N with i.val < up, ψ (x ∘ Equiv.swap i j)

noncomputable def rotateAboutZ (θ : ℝ) (r : Space) : Space :=
  !₂[Real.cos θ * r 0 - Real.sin θ * r 1, Real.sin θ * r 0 + Real.cos θ * r 1, r 2]

/-- `ψ` combines only the total orbital angular momenta `m` and `-m` about the z axis. -/
def HasAxialMomentum {N : ℕ} (m : ℕ) (ψ : (Fin N → Space) → ℝ) : Prop :=
  ∀ θ x, ψ (rotateAboutZ θ ∘ x) + ψ (rotateAboutZ (-θ) ∘ x) = 2 * Real.cos (m * θ) * ψ x

noncomputable def nuclei : List (ℝ × Space) :=
  [(4, !₂[0, 0, -1.976]), (3, !₂[0, 0, 3.916]), (1, !₂[0, 0, -4.449]),
   (1, !₂[0, 0, 0.604])]

noncomputable def states : Particles 8 :=
  (molecule 8 5 nuclei).restrict fun ψ =>
    PureSpin 5 ψ ∧
    HasAxialMomentum 2 ψ

noncomputable def quantity : ℝ :=
  states.groundEnergy

def Claim (bound : ℝ) : Prop :=
  bound ≤ quantity
```

No numerical facts are assumed, so `Facts` below is just `True`.

## Proof

Comments that start with `-->` or `/->` are Lean's own output: what is new in the first goal and its hypotheses before the next tactic, apart from very long entries. In them, … is a subterm that hasn't changed since that goal or hypothesis was last shown.

```lean
set_option maxHeartbeats 2000000
noncomputable section
open Filter Topology
abbrev X := Fin 8 → Space
def c0 : Space := !₂[0,0,-1.976]
def c1 : Space := !₂[0,0,3.916]
def c2 : Space := !₂[0,0,-4.449]
def c3 : Space := !₂[0,0,0.604]
lemma d01 : ‖c0-c1‖=5.892 := by
 rw [EuclideanSpace.norm_eq,Real.sqrt_eq_iff_mul_self_eq_of_pos (by norm_num)]
 --> ⊢ 5.892 * 5.892 = ∑ i, ‖(c0 - c1).ofLp i‖ ^ 2
 simp [c0,c1,Fin.sum_univ_three]
 --> ⊢ 5.892 * 5.892 = (-1.976 - 3.916) ^ 2
 norm_num
lemma t01 (y:Space) : 5.892 ≤ ‖y-c0‖+‖y-c1‖ := by
 simpa only [dist_eq_norm,d01] using dist_triangle_left c0 c1 y
lemma d02 : ‖c0-c2‖=2.473 := …  -- left out, as it's much like another proof
lemma t02 (y:Space) : 2.473 ≤ ‖y-c0‖+‖y-c2‖ := by
 simpa only [dist_eq_norm,d02] using dist_triangle_left c0 c2 y
lemma d03 : ‖c0-c3‖=2.58 := …  -- left out, as it's much like another proof
lemma t03 (y:Space) : 2.58 ≤ ‖y-c0‖+‖y-c3‖ := by
 simpa only [dist_eq_norm,d03] using dist_triangle_left c0 c3 y
lemma d12 : ‖c1-c2‖=8.365 := …  -- left out, as it's much like another proof
lemma t12 (y:Space) : 8.365 ≤ ‖y-c1‖+‖y-c2‖ := by
 simpa only [dist_eq_norm,d12] using dist_triangle_left c1 c2 y
lemma d13 : ‖c1-c3‖=3.312 := …  -- left out, as it's much like another proof
lemma t13 (y:Space) : 3.312 ≤ ‖y-c1‖+‖y-c3‖ := by
 simpa only [dist_eq_norm,d13] using dist_triangle_left c1 c3 y
lemma d23 : ‖c2-c3‖=5.053 := …  -- left out, as it's much like another proof
lemma t23 (y:Space) : 5.053 ≤ ‖y-c2‖+‖y-c3‖ := by
 simpa only [dist_eq_norm,d23] using dist_triangle_left c2 c3 y
lemma nuc : nuclei=[(4,c0),(3,c1),(1,c2),(1,c3)] := rfl
lemma nr : 6.66656≤nuclearRepulsion nuclei ∧ nuclearRepulsion nuclei<6.668 := by
 norm_num [nuc,nuclearRepulsion,d01,d02,d03,d12,d13,d23]
def U (y:Space) : ℝ := 4/‖y-c0‖+3/‖y-c1‖+1/‖y-c2‖+1/‖y-c3‖
def w (R s:ℝ) := max (1-s/R^2) 0
def B (Z R r q:ℝ) := Z*w R (r^2)^2/q-(2*Z*r*w R (r^2)/R^2+Z^2*w R (r^2)^4/2)
lemma wz {R r:ℝ} (h:0<R) (g:R≤r) : w R (r^2)=0 := by
 apply max_eq_right
 rw [sub_nonpos,one_le_div (by positivity)]; gcongr
lemma bo (Z R r:ℝ) (h:0<R) (g:R≤r) : B Z R r r=0 := by simp [B,wz h g]
lemma bi (Z R r:ℝ) (h:0≤r) (g:r<R) : Z/r-B Z R r r=4*Z*r/R^2-3*Z*(r:ℝ)^3/R^4+Z^2*(1-r^2/R^2)^4/2 := by
 have : 0<R := by linarith
 have e : w R (r^2)=1-r^2/R^2 := by
  apply max_eq_left
  --> ⊢ 0 ≤ 1 - r ^ 2 / R ^ 2
  rw [sub_nonneg,div_le_one (by positivity)]; /-> ⊢ r ^ 2 ≤ R ^ 2 -/ gcongr
 rw [B,e]
 --> ⊢ Z / r - (Z * (1 - r ^ 2 / R ^ 2) ^ 2 / r - (2 * Z * r * (1 - r ^ 2 / R ^ 2) / R ^ 2 + Z ^ 2 * (1 - r ^ 2 / R ^ 2) ^ 4 / 2)) = …
 by_cases r=0
 --> h✝ : r = 0
 · simp [*]
 --> h✝ : ¬r = 0
 · field_simp; /-> ⊢ Z * (R ^ 8 * 2 - (R ^ 2 - r ^ 2) * (R ^ 4 * (R ^ 2 - r ^ 2) * 2 - r * (r * R ^ 4 * 2 ^ 2 + Z * (R ^ 2 - r ^ 2) ^ 3))) = Z * r * (r * R ^ 4 * 2 * (R ^ 2 * 4 - r ^ 2 * 3) + Z * (R ^ 2 - r ^ 2) ^ 4) -/ ring
lemma p0 (r:ℝ) (l:0≤r) (u:r≤2.2) : 4*4*r/2.2^2-3*4*(r:ℝ)^3/2.2^4+4^2*(1-r^2/2.2^2)^4/2+3/(5.892-r)+1/(2.473-r)+1/(2.58-r)≤9.85 := by
 rcases le_total r 0.275 with u|l
 · have l := sub_nonneg.2 l
   have v := sub_nonneg.2 u
   have : 3/(5.892-r)≤3/(5.892-0.275) := div_le_div_of_nonneg_left (by norm_num) (by norm_num) (by linarith)
   have : 1/(2.473-r)≤1/(2.473-0.275) := div_le_div_of_nonneg_left (by norm_num) (by norm_num) (by linarith)
   have : 1/(2.58-r)≤1/(2.58-0.275) := div_le_div_of_nonneg_left (by norm_num) (by norm_num) (by linarith)
   have := mul_nonneg (pow_nonneg l 0) (pow_nonneg v 8)
   have := mul_nonneg (pow_nonneg l 1) (pow_nonneg v 7)
   have := mul_nonneg (pow_nonneg l 2) (pow_nonneg v 6)
   have := mul_nonneg (pow_nonneg l 3) (pow_nonneg v 5)
   have := mul_nonneg (pow_nonneg l 4) (pow_nonneg v 4)
   have := mul_nonneg (pow_nonneg l 5) (pow_nonneg v 3)
   have := mul_nonneg (pow_nonneg l 6) (pow_nonneg v 2)
   have := mul_nonneg (pow_nonneg l 7) (pow_nonneg v 1)
   have := mul_nonneg (pow_nonneg l 8) (pow_nonneg v 0)
   norm_num only at *
   linarith
 rcases le_total r 0.2922 with u|l
 · have l := sub_nonneg.2 l
   have v := sub_nonneg.2 u
   have : 3/(5.892-r)≤3/(5.892-0.2922) := div_le_div_of_nonneg_left (by norm_num) (by norm_num) (by linarith)
   have : 1/(2.473-r)≤1/(2.473-0.2922) := div_le_div_of_nonneg_left (by norm_num) (by norm_num) (by linarith)
   have : 1/(2.58-r)≤1/(2.58-0.2922) := div_le_div_of_nonneg_left (by norm_num) (by norm_num) (by linarith)
   have := mul_nonneg (pow_nonneg l 0) (pow_nonneg v 8)
   have := mul_nonneg (pow_nonneg l 1) (pow_nonneg v 7)
   have := mul_nonneg (pow_nonneg l 2) (pow_nonneg v 6)
   have := mul_nonneg (pow_nonneg l 3) (pow_nonneg v 5)
   have := mul_nonneg (pow_nonneg l 4) (pow_nonneg v 4)
   have := mul_nonneg (pow_nonneg l 5) (pow_nonneg v 3)
   have := mul_nonneg (pow_nonneg l 6) (pow_nonneg v 2)
   have := mul_nonneg (pow_nonneg l 7) (pow_nonneg v 1)
   have := mul_nonneg (pow_nonneg l 8) (pow_nonneg v 0)
   norm_num only at *
   linarith
 rcases le_total r 0.3094 with u|l
 · have l := sub_nonneg.2 l
   have v := sub_nonneg.2 u
   have : 3/(5.892-r)≤3/(5.892-0.3094) := div_le_div_of_nonneg_left (by norm_num) (by norm_num) (by linarith)
   have : 1/(2.473-r)≤1/(2.473-0.3094) := div_le_div_of_nonneg_left (by norm_num) (by norm_num) (by linarith)
   have : 1/(2.58-r)≤1/(2.58-0.3094) := div_le_div_of_nonneg_left (by norm_num) (by norm_num) (by linarith)
   have := mul_nonneg (pow_nonneg l 0) (pow_nonneg v 8)
   have := mul_nonneg (pow_nonneg l 1) (pow_nonneg v 7)
   have := mul_nonneg (pow_nonneg l 2) (pow_nonneg v 6)
   have := mul_nonneg (pow_nonneg l 3) (pow_nonneg v 5)
   have := mul_nonneg (pow_nonneg l 4) (pow_nonneg v 4)
   have := mul_nonneg (pow_nonneg l 5) (pow_nonneg v 3)
   have := mul_nonneg (pow_nonneg l 6) (pow_nonneg v 2)
   have := mul_nonneg (pow_nonneg l 7) (pow_nonneg v 1)
   have := mul_nonneg (pow_nonneg l 8) (pow_nonneg v 0)
   norm_num only at *
   linarith
 rcases le_total r 0.3266 with u|l
 · have l := sub_nonneg.2 l
   have v := sub_nonneg.2 u
   … (165 more lines like those above)
   linarith
lemma p1 (r:ℝ) (l:0≤r) (u:r≤3) : 4*3*r/3^2-3*3*(r:ℝ)^3/3^4+3^2*(1-r^2/3^2)^4/2+4/(5.892-r)+1/(8.365-r)+1/(3.312-r)≤9.85 := by
 · have l := sub_nonneg.2 l
   --> l : 0 ≤ r - 0
   have v := sub_nonneg.2 u
   --> v : 0 ≤ 3 - r
   have : 4/(5.892-r)≤4/(5.892-3) := div_le_div_of_nonneg_left (by norm_num) (by norm_num) (by linarith)
   have : 1/(8.365-r)≤1/(8.365-3) := div_le_div_of_nonneg_left (by norm_num) (by norm_num) (by linarith)
   have : 1/(3.312-r)≤1/(3.312-3) := div_le_div_of_nonneg_left (by norm_num) (by norm_num) (by linarith)
   have := mul_nonneg (pow_nonneg l 0) (pow_nonneg v 8)
   --> this : 0 ≤ (r - 0) ^ 0 * (3 - r) ^ 8
   have := mul_nonneg (pow_nonneg l 1) (pow_nonneg v 7)
   --> this : 0 ≤ (r - 0) ^ 1 * (3 - r) ^ 7
   have := mul_nonneg (pow_nonneg l 2) (pow_nonneg v 6)
   --> this : 0 ≤ (r - 0) ^ 2 * (3 - r) ^ 6
   have := mul_nonneg (pow_nonneg l 3) (pow_nonneg v 5)
   --> this : 0 ≤ (r - 0) ^ 3 * (3 - r) ^ 5
   have := mul_nonneg (pow_nonneg l 4) (pow_nonneg v 4)
   --> this : 0 ≤ (r - 0) ^ 4 * (3 - r) ^ 4
   have := mul_nonneg (pow_nonneg l 5) (pow_nonneg v 3)
   --> this : 0 ≤ (r - 0) ^ 5 * (3 - r) ^ 3
   have := mul_nonneg (pow_nonneg l 6) (pow_nonneg v 2)
   --> this : 0 ≤ (r - 0) ^ 6 * (3 - r) ^ 2
   have := mul_nonneg (pow_nonneg l 7) (pow_nonneg v 1)
   --> this : 0 ≤ (r - 0) ^ 7 * (3 - r) ^ 1
   have := mul_nonneg (pow_nonneg l 8) (pow_nonneg v 0)
   --> this : 0 ≤ (r - 0) ^ 8 * (3 - r) ^ 0
   norm_num only at *
   --> this✝¹ : 4 / (1473 / 250 - r) ≤ 1000 / 723;  this✝ : 1 / (1673 / 200 - r) ≤ 200 / 1073
   --> this : 1 / (414 / 125 - r) ≤ 125 / 39
   --> ⊢ 12 * r / 9 - 9 * r ^ 3 / 81 + 9 * (1 - r ^ 2 / 9) ^ 4 / 2 + 4 / (1473 / 250 - r) + 1 / (1673 / 200 - r) + 1 / (414 / 125 - r) ≤ 197 / 20
   linarith
lemma p2 (r:ℝ) (l:0≤r) (u:r≤0.273) : 4*1*r/0.273^2-3*1*(r:ℝ)^3/0.273^4+1^2*(1-r^2/0.273^2)^4/2+4/(2.473-r)+3/(8.365-r)+1/(5.053-r)≤9.85 := …  -- left out, as it's much like another proof
lemma p3 (r:ℝ) (l:0≤r) (u:r≤0.3) : 4*1*r/0.3^2-3*1*(r:ℝ)^3/0.3^4+1^2*(1-r^2/0.3^2)^4/2+4/(2.58-r)+3/(3.312-r)+1/(5.053-r)≤9.85 := …  -- left out, as it's much like another proof
def W (e:ℝ) (y:Space) := B 4 2.2 ‖y-c0‖ √(‖y-c0‖^2+e)+B 3 3 ‖y-c1‖ √(‖y-c1‖^2+e)+B 1 0.273 ‖y-c2‖ √(‖y-c2‖^2+e)+B 1 0.3 ‖y-c3‖ √(‖y-c3‖^2+e)
lemma UW (y:Space) : U y≤W 0 y+9.85 := by
 simp only [U,W,add_zero,Real.sqrt_sq (norm_nonneg _)]
 --> ⊢ 4 / ‖y - c0‖ + 3 / ‖y - c1‖ + 1 / ‖y - c2‖ + 1 / ‖y - c3‖ ≤ B 4 2.2 ‖y - c0‖ ‖y - c0‖ + B 3 3 ‖y - c1‖ ‖y - c1‖ + B 1 0.273 ‖y - c2‖ ‖y - c2‖ + B 1 0.3 ‖y - c3‖ ‖y - c3‖ + 9.85
 have := t01 y
 --> this : 5.892 ≤ ‖y - c0‖ + ‖y - c1‖
 have := t02 y
 --> this : 2.473 ≤ ‖y - c0‖ + ‖y - c2‖
 have := t03 y
 --> this : 2.58 ≤ ‖y - c0‖ + ‖y - c3‖
 have := t12 y
 --> this : 8.365 ≤ ‖y - c1‖ + ‖y - c2‖
 have := t13 y
 --> this : 3.312 ≤ ‖y - c1‖ + ‖y - c3‖
 have := t23 y
 --> this : 5.053 ≤ ‖y - c2‖ + ‖y - c3‖
 rcases lt_or_ge ‖y-c0‖ 2.2 with h|h0
 --> h : ‖y - c0‖ < 2.2
 · have := bi 4 _ _ (norm_nonneg _) h
   --> this : 4 / ‖y - c0‖ - B 4 2.2 ‖y - c0‖ ‖y - c0‖ = 4 * 4 * ‖y - c0‖ / 2.2 ^ 2 - 3 * 4 * ‖y - c0‖ ^ 3 / 2.2 ^ 4 + 4 ^ 2 * (1 - ‖y - c0‖ ^ 2 / 2.2 ^ 2) ^ 4 / 2
   have := p0 _ (norm_nonneg _) h.le
   --> this : … + 3 / (5.892 - ‖y - c0‖) + 1 / (2.473 - ‖y - c0‖) + 1 / (2.58 - ‖y - c0‖) ≤ 9.85
   have := bo 3 3 ‖y-c1‖ (by norm_num) (by linarith)
   --> this : B 3 3 ‖y - c1‖ ‖y - c1‖ = 0
   have : 3/‖y-c1‖≤3/(5.892-‖y-c0‖) := div_le_div_of_nonneg_left (by norm_num) (by linarith) (by linarith)
   have := bo 1 0.273 ‖y-c2‖ (by norm_num) (by linarith)
   --> this : B 1 0.273 ‖y - c2‖ ‖y - c2‖ = 0
   have : 1/‖y-c2‖≤1/(2.473-‖y-c0‖) := div_le_div_of_nonneg_left (by norm_num) (by linarith) (by linarith)
   have := bo 1 0.3 ‖y-c3‖ (by norm_num) (by linarith)
   --> this : B 1 0.3 ‖y - c3‖ ‖y - c3‖ = 0
   have : 1/‖y-c3‖≤1/(2.58-‖y-c0‖) := div_le_div_of_nonneg_left (by norm_num) (by linarith) (by linarith)
   linarith
 --> h0 : 2.2 ≤ ‖y - c0‖
 rcases lt_or_ge ‖y-c1‖ 3 with h|h1
 --> h : ‖y - c1‖ < 3
 · have := bi 3 _ _ (norm_nonneg _) h
   --> this : 3 / ‖y - c1‖ - B 3 3 ‖y - c1‖ ‖y - c1‖ = 4 * 3 * ‖y - c1‖ / 3 ^ 2 - 3 * 3 * ‖y - c1‖ ^ 3 / 3 ^ 4 + 3 ^ 2 * (1 - ‖y - c1‖ ^ 2 / 3 ^ 2) ^ 4 / 2
   have := p1 _ (norm_nonneg _) h.le
   --> this : … + 4 / (5.892 - ‖y - c1‖) + 1 / (8.365 - ‖y - c1‖) + 1 / (3.312 - ‖y - c1‖) ≤ 9.85
   have := bo 4 2.2 ‖y-c0‖ (by norm_num) (by linarith)
   --> this : B 4 2.2 ‖y - c0‖ ‖y - c0‖ = 0
   have : 4/‖y-c0‖≤4/(5.892-‖y-c1‖) := div_le_div_of_nonneg_left (by norm_num) (by linarith) (by linarith)
   have := bo 1 0.273 ‖y-c2‖ (by norm_num) (by linarith)
   --> this : B 1 0.273 ‖y - c2‖ ‖y - c2‖ = 0
   have : 1/‖y-c2‖≤1/(8.365-‖y-c1‖) := div_le_div_of_nonneg_left (by norm_num) (by linarith) (by linarith)
   have := bo 1 0.3 ‖y-c3‖ (by norm_num) (by linarith)
   --> this : B 1 0.3 ‖y - c3‖ ‖y - c3‖ = 0
   have : 1/‖y-c3‖≤1/(3.312-‖y-c1‖) := div_le_div_of_nonneg_left (by norm_num) (by linarith) (by linarith)
   linarith
 --> h1 : 3 ≤ ‖y - c1‖
 rcases lt_or_ge ‖y-c2‖ 0.273 with h|h2
 --> h : ‖y - c2‖ < 0.273
 · have := bi 1 _ _ (norm_nonneg _) h
   --> this : 1 / ‖y - c2‖ - B 1 0.273 ‖y - c2‖ ‖y - c2‖ = 4 * 1 * ‖y - c2‖ / 0.273 ^ 2 - 3 * 1 * ‖y - c2‖ ^ 3 / 0.273 ^ 4 + 1 ^ 2 * (1 - ‖y - c2‖ ^ 2 / 0.273 ^ 2) ^ 4 / 2
   have := p2 _ (norm_nonneg _) h.le
   --> this : … + 4 / (2.473 - ‖y - c2‖) + 3 / (8.365 - ‖y - c2‖) + 1 / (5.053 - ‖y - c2‖) ≤ 9.85
   have := bo 4 2.2 ‖y-c0‖ (by norm_num) (by linarith)
   --> this : B 4 2.2 ‖y - c0‖ ‖y - c0‖ = 0
   have : 4/‖y-c0‖≤4/(2.473-‖y-c2‖) := div_le_div_of_nonneg_left (by norm_num) (by linarith) (by linarith)
   have := bo 3 3 ‖y-c1‖ (by norm_num) (by linarith)
   --> this : B 3 3 ‖y - c1‖ ‖y - c1‖ = 0
   have : 3/‖y-c1‖≤3/(8.365-‖y-c2‖) := div_le_div_of_nonneg_left (by norm_num) (by linarith) (by linarith)
   have := bo 1 0.3 ‖y-c3‖ (by norm_num) (by linarith)
   --> this : B 1 0.3 ‖y - c3‖ ‖y - c3‖ = 0
   have : 1/‖y-c3‖≤1/(5.053-‖y-c2‖) := div_le_div_of_nonneg_left (by norm_num) (by linarith) (by linarith)
   linarith
 --> h2 : 0.273 ≤ ‖y - c2‖
 rcases lt_or_ge ‖y-c3‖ 0.3 with h|h3
 --> h : ‖y - c3‖ < 0.3
 · have := bi 1 _ _ (norm_nonneg _) h
   --> this : 1 / ‖y - c3‖ - B 1 0.3 ‖y - c3‖ ‖y - c3‖ = 4 * 1 * ‖y - c3‖ / 0.3 ^ 2 - 3 * 1 * ‖y - c3‖ ^ 3 / 0.3 ^ 4 + 1 ^ 2 * (1 - ‖y - c3‖ ^ 2 / 0.3 ^ 2) ^ 4 / 2
   have := p3 _ (norm_nonneg _) h.le
   --> this : … + 4 / (2.58 - ‖y - c3‖) + 3 / (3.312 - ‖y - c3‖) + 1 / (5.053 - ‖y - c3‖) ≤ 9.85
   have := bo 4 2.2 ‖y-c0‖ (by norm_num) (by linarith)
   --> this : B 4 2.2 ‖y - c0‖ ‖y - c0‖ = 0
   have : 4/‖y-c0‖≤4/(2.58-‖y-c3‖) := div_le_div_of_nonneg_left (by norm_num) (by linarith) (by linarith)
   have := bo 3 3 ‖y-c1‖ (by norm_num) (by linarith)
   --> this : B 3 3 ‖y - c1‖ ‖y - c1‖ = 0
   have : 3/‖y-c1‖≤3/(3.312-‖y-c3‖) := div_le_div_of_nonneg_left (by norm_num) (by linarith) (by linarith)
   have := bo 1 0.273 ‖y-c2‖ (by norm_num) (by linarith)
   --> this : B 1 0.273 ‖y - c2‖ ‖y - c2‖ = 0
   have : 1/‖y-c2‖≤1/(5.053-‖y-c3‖) := div_le_div_of_nonneg_left (by norm_num) (by linarith) (by linarith)
   linarith
 --> h3 : 0.3 ≤ ‖y - c3‖
 have := bo 4 2.2 _ (by norm_num) h0
 --> this : B 4 2.2 ‖y - c0‖ ‖y - c0‖ = 0
 have := div_le_div_of_nonneg_left (a:=(4:ℝ)) (by norm_num) (by norm_num) h0
 --> this : 4 / ‖y - c0‖ ≤ 4 / 2.2
 have := bo 3 3 _ (by norm_num) h1
 --> this : B 3 3 ‖y - c1‖ ‖y - c1‖ = 0
 have := div_le_div_of_nonneg_left (a:=(3:ℝ)) (by norm_num) (by norm_num) h1
 --> this : 3 / ‖y - c1‖ ≤ 3 / 3
 have := bo 1 0.273 _ (by norm_num) h2
 --> this : B 1 0.273 ‖y - c2‖ ‖y - c2‖ = 0
 have := div_le_div_of_nonneg_left (a:=(1:ℝ)) (by norm_num) (by norm_num) h2
 --> this : 1 / ‖y - c2‖ ≤ 1 / 0.273
 have := bo 1 0.3 _ (by norm_num) h3
 --> this : B 1 0.3 ‖y - c3‖ ‖y - c3‖ = 0
 have := div_le_div_of_nonneg_left (a:=(1:ℝ)) (by norm_num) (by norm_num) h3
 --> this : 1 / ‖y - c3‖ ≤ 1 / 0.3
 linarith
lemma md (x:ℝ) : HasDerivAt (fun x:ℝ=>max x 0^2) (2*max x 0) x := …  -- left out, as it's proved elsewhere
lemma mc : ContDiff ℝ 1 (fun x:ℝ=>max x 0^2) := by
 refine contDiff_one_iff_deriv.2 ⟨fun x=>(md x).differentiableAt,?_⟩
 rw [funext fun x=>(md x).deriv]; fun_prop
def F (Z R e:ℝ) (c:Space) (k:Fin 3) (y:Space) := Z*w R (‖y-c‖^2)^2/√(‖y-c‖^2+e)*(y-c) k
lemma fc (Z R:ℝ) {e:ℝ} (h:0<e) (c k) : ContDiff ℝ 1 (F Z R e c k) := by
 have n : ContDiff ℝ 1 (fun y:Space=>‖y-c‖^2) := (contDiff_id.sub contDiff_const).norm_sq ℝ
 exact ((contDiff_const.mul (mc.comp (contDiff_const.sub (n.div_const _)))).div ((n.add contDiff_const).sqrt (fun y=>by positivity)) (fun y=>by positivity)).mul (by fun_prop)
abbrev ee (k:Fin 3) : Space := EuclideanSpace.single k 1
lemma ld {E:Type} [NormedAddCommGroup E] [NormedSpace ℝ E] {f:E→ℝ} (h:ContDiff ℝ 1 f) (x v:E) : fderiv ℝ f x v=deriv (fun t:ℝ=>f (x+t•v)) 0 :=
 ((h.differentiable (by simp) x).lineDeriv_eq_fderiv).symm
def G (f:Space→ℝ) (k:Fin 3) (y:Space) := (fderiv ℝ f y (ee k)-f y^2)/2
lemma fb (Z R:ℝ) {e:ℝ} (h:0<e) (hz:0≤Z) (c y:Space) : B Z R ‖y-c‖ √(‖y-c‖^2+e)≤∑ k,G (F Z R e c k) k y := by
 let r:=‖y-c‖
 let q:=√(r^2+e)
 let a:=w R (r^2)
 have ha : 0≤a := le_max_right _ _
 have hr : 0≤r := norm_nonneg _
 have hq : 0<q := by positivity
 have rq : r/q≤1 := (div_le_one hq).2 (Real.le_sqrt_of_sq_le (by linarith))
 have E k : G (F Z R e c k) k y=Z*a^2/q/2-(y-c) k^2*(2*Z*a/R^2/q+Z*a^2/q^3/2+Z^2*a^4/q^2/2) := by
  have l : HasDerivAt (fun t:ℝ=>y+t•ee k-c) (ee k) 0 := by
   simpa using (((hasDerivAt_id (0:ℝ)).smul_const (ee k)).const_add y).sub_const c
  have n := l.norm_sq.congr_deriv (g':=2*(y-c) k) (by simp [ee,EuclideanSpace.inner_single_right])
  --> n : HasDerivAt (fun x => ‖y + x • ee k - c‖ ^ 2) (2 * (y - c).ofLp k) 0
  have m : HasDerivAt (fun t:ℝ=>(y+t•ee k-c) k) 1 0 := by
   simpa [ee] using ((hasDerivAt_id' (0:ℝ)).const_add (y k)).sub_const (c k)
  have d : deriv (fun t:ℝ=>F Z R e c k (y+t•ee k)) 0 = _ := (((((md _).comp 0 ((n.div_const (R^2)).const_sub 1)).const_mul Z).fun_div ((n.add_const e).sqrt (by positivity)) (by positivity)).fun_mul m).deriv
  rw [G,ld (fc Z R h c k),d]
  simp only [F,w,Function.comp,zero_smul,add_zero]
  --> ⊢ ((Z * (2 * max (1 - ‖y - c‖ ^ 2 / R ^ 2) 0 * -(2 * (y - c).ofLp k / R ^ 2)) * √(‖y - c‖ ^ 2 + e) - Z * max (1 - ‖y - c‖ ^ 2 / R ^ 2) 0 ^ 2 * (2 * (y - c).ofLp k / (2 * √(‖y - c‖ ^ 2 + e)))) / √(‖y - c‖ ^ 2 + e) ^ 2 * (y - c).ofLp k + Z * max (1 - ‖y - c‖ ^ 2 / R ^ 2) 0 ^ 2 / √(‖y - c‖ ^ 2 + e) * 1 - (Z * max (1 - ‖y - c‖ ^ 2 / R ^ 2) 0 ^ 2 / √(‖y - c‖ ^ 2 + e) * (y - c).ofLp k) ^ 2) / 2 = …
  rw [show max (1-‖y-c‖^2/R^2) 0=a from rfl,show √(‖y-c‖^2+e)=q from rfl]
  --> ⊢ ((Z * (2 * a * -(2 * (y - c).ofLp k / R ^ 2)) * q - Z * a ^ 2 * (2 * (y - c).ofLp k / (2 * q))) / q ^ 2 * (y - c).ofLp k + Z * a ^ 2 / q * 1 - (Z * a ^ 2 / q * (y - c).ofLp k) ^ 2) / 2 = …
  simp only [div_eq_mul_inv _ (R^2)]
  --> ⊢ ((Z * (2 * a * -(2 * (y - c).ofLp k * (R ^ 2)⁻¹)) * q - …) / q ^ 2 * (y - c).ofLp k + Z * a ^ 2 / q * 1 - …) / 2 = Z * a ^ 2 / q / 2 - (y - c).ofLp k ^ 2 * (2 * Z * a * (R ^ 2)⁻¹ / q + Z * a ^ 2 / q ^ 3 / 2 + Z ^ 2 * a ^ 4 / q ^ 2 / 2)
  generalize (R^2)⁻¹=b
  --> b : ℝ
  --> ⊢ ((Z * (2 * a * -(2 * (y - c).ofLp k * b)) * q - …) / q ^ 2 * (y - c).ofLp k + Z * a ^ 2 / q * 1 - …) / 2 = Z * a ^ 2 / q / 2 - (y - c).ofLp k ^ 2 * (2 * Z * a * b / q + Z * a ^ 2 / q ^ 3 / 2 + Z ^ 2 * a ^ 4 / q ^ 2 / 2)
  field_simp; /-> ⊢ Z * a * ((y - c).ofLp k ^ 2 * (-(2 ^ 2 * b * q ^ 2) - a) + a * q ^ 2 - Z * a ^ 3 * (y - c).ofLp k ^ 2 * q) = Z * a * (a * q ^ 2 - (y - c).ofLp k ^ 2 * (2 ^ 2 * b * q ^ 2 + a + Z * a ^ 3 * q)) -/ ring
 have s : ∑ k,(y-c) k^2=r^2 := by simp [r,EuclideanSpace.norm_sq_eq]
 simp only [E,Finset.sum_sub_distrib,←Finset.sum_mul,s]
 --> ⊢ B Z R ‖y - c‖ √(‖y - c‖ ^ 2 + e) ≤ ∑ x, Z * a ^ 2 / q / 2 - r ^ 2 * (2 * Z * a / R ^ 2 / q + Z * a ^ 2 / q ^ 3 / 2 + Z ^ 2 * a ^ 4 / q ^ 2 / 2)
 rw [Fin.sum_univ_three]
 --> ⊢ B Z R ‖y - c‖ √(‖y - c‖ ^ 2 + e) ≤ Z * a ^ 2 / q / 2 + Z * a ^ 2 / q / 2 + Z * a ^ 2 / q / 2 - …
 change Z*a^2/q-(2*Z*r*a/R^2+Z^2*a^4/2)≤_
 --> ⊢ Z * a ^ 2 / q - (2 * Z * r * a / R ^ 2 + Z ^ 2 * a ^ 4 / 2) ≤ …
 have r2 : (r/q)^2≤1 := pow_le_one₀ (by positivity) rq
 have u := mul_le_mul_of_nonneg_left rq (show 0≤2*Z*r*a/R^2 by positivity)
 --> u : 2 * Z * r * a / R ^ 2 * (r / q) ≤ 2 * Z * r * a / R ^ 2 * 1
 have v := mul_le_mul_of_nonneg_left r2 (show 0≤Z*a^2/q/2+Z^2*a^4/2 by positivity)
 --> v : (Z * a ^ 2 / q / 2 + Z ^ 2 * a ^ 4 / 2) * (r / q) ^ 2 ≤ (Z * a ^ 2 / q / 2 + Z ^ 2 * a ^ 4 / 2) * 1
 linear_combination u+v
lemma fz (Z R Y S e:ℝ) (k) {c d y:Space} {t:ℝ} (h:t≤‖y-c‖+‖y-d‖) (g:0<R∧0<S∧R+S≤t) : F Z R e c k y*F Y S e d k y=0 := by
 rcases le_total R ‖y-c‖ with l|l
 --> l : R ≤ ‖y - c‖
 · simp [F,wz g.1 l]
 --> l : ‖y - c‖ ≤ R
 · simp [F,wz g.2.1 (show S≤‖y-d‖ by linarith [g.2.2])]
lemma field {e:ℝ} (h:0<e) : ∃ f:Fin 3→Space→ℝ,(∀ k,ContDiff ℝ 1 (f k))∧∀ y,W e y≤∑ k,G (f k) k y := by
 have c := fun Z R=>fc Z R h
 --> c : ∀ (Z R : ℝ) (c : Space) (k : Fin 3), ContDiff ℝ 1 (F Z R e c k)
 refine ⟨fun k=>F 4 2.2 e c0 k+F 3 3 e c1 k+F 1 0.273 e c2 k+F 1 0.3 e c3 k,fun k=>(((c _ _ _ _).add (c _ _ _ _)).add (c _ _ _ _)).add (c _ _ _ _),fun y=>?_⟩
 --> y : Space
 --> ⊢ W e y ≤ ∑ k, G ((fun k => F 4 2.2 e c0 k + F 3 3 e c1 k + F 1 0.273 e c2 k + F 1 0.3 e c3 k) k) k y
 have E k : G (F 4 2.2 e c0 k+F 3 3 e c1 k+F 1 0.273 e c2 k+F 1 0.3 e c3 k) k y=G (F 4 2.2 e c0 k) k y+G (F 3 3 e c1 k) k y+G (F 1 0.273 e c2 k) k y+G (F 1 0.3 e c3 k) k y := by
  have d Z R p := ((c Z R p k).differentiable (by simp) y).hasFDerivAt
  --> d : ∀ (Z R : ℝ) (p : Space), HasFDerivAt (F Z R e p k) (fderiv ℝ (F Z R e p k) y) y
  unfold G
  --> ⊢ ((fderiv ℝ … y) (ee k) - (F 4 2.2 e c0 k + F 3 3 e c1 k + F 1 0.273 e c2 k + F 1 0.3 e c3 k) y ^ 2) / 2 = ((fderiv ℝ (F 4 2.2 e c0 k) y) (ee k) - F 4 2.2 e c0 k y ^ 2) / 2 + ((fderiv ℝ (F 3 3 e c1 k) y) (ee k) - F 3 3 e c1 k y ^ 2) / 2 + ((fderiv ℝ (F 1 0.273 e c2 k) y) (ee k) - F 1 0.273 e c2 k y ^ 2) / 2 + ((fderiv ℝ (F 1 0.3 e c3 k) y) (ee k) - F 1 0.3 e c3 k y ^ 2) / 2
  rw [((((d _ _ _).add (d _ _ _)).add (d _ _ _)).add (d _ _ _)).fderiv]
  --> ⊢ ((fderiv ℝ (F 4 2.2 e c0 k) y + fderiv ℝ (F 3 3 e c1 k) y + fderiv ℝ (F 1 0.273 e c2 k) y + fderiv ℝ (F 1 0.3 e c3 k) y) (ee k) - …) / 2 = …
  simp only [Pi.add_apply,ContinuousLinearMap.add_apply]
  --> ⊢ (… + (fderiv ℝ (F 3 3 e c1 k) y) (ee k) + … + … - (F 4 2.2 e c0 k y + F 3 3 e c1 k y + F 1 0.273 e c2 k y + F 1 0.3 e c3 k y) ^ 2) / 2 = ((fderiv ℝ (F 4 2.2 e c0 k) y) (ee k) - F 4 2.2 e c0 k y ^ 2) / 2 + ((fderiv ℝ (F 3 3 e c1 k) y) (ee k) - F 3 3 e c1 k y ^ 2) / 2 + ((fderiv ℝ (F 1 0.273 e c2 k) y) (ee k) - F 1 0.273 e c2 k y ^ 2) / 2 + ((fderiv ℝ (F 1 0.3 e c3 k) y) (ee k) - F 1 0.3 e c3 k y ^ 2) / 2
  linarith [fz 4 2.2 3 3 e k (t01 y) (by norm_num),fz 4 2.2 1 0.273 e k (t02 y) (by norm_num),fz 4 2.2 1 0.3 e k (t03 y) (by norm_num),fz 3 3 1 0.273 e k (t12 y) (by norm_num),fz 3 3 1 0.3 e k (t13 y) (by norm_num),fz 1 0.273 1 0.3 e k (t23 y) (by norm_num)]
 simp only [E,Finset.sum_add_distrib,W]
 --> ⊢ B 4 2.2 ‖y - c0‖ √(‖y - c0‖ ^ 2 + e) + B 3 3 ‖y - c1‖ √(‖y - c1‖ ^ 2 + e) + B 1 0.273 ‖y - c2‖ √(‖y - c2‖ ^ 2 + e) + B 1 0.3 ‖y - c3‖ √(‖y - c3‖ ^ 2 + e) ≤ ∑ x, G (F 4 2.2 e c0 x) x y + ∑ x, G (F 3 3 e c1 x) x y + ∑ x, G (F 1 0.273 e c2 x) x y + ∑ x, G (F 1 0.3 e c3 x) x y
 linarith [fb 4 2.2 h (by norm_num) c0 y,fb 3 3 h (by norm_num) c1 y,fb 1 0.273 h (by norm_num) c2 y,fb 1 0.3 h (by norm_num) c3 y]
def P (z d:Fin 8→ℝ) := (d 0*(z 1-z 2)*(z 1-z 3)*(z 1-z 4)*(z 2-z 3)*(z 2-z 4)*(z 3-z 4)-d 1*(z 0-z 2)*(z 0-z 3)*(z 0-z 4)*(z 2-z 3)*(z 2-z 4)*(z 3-z 4)+d 2*(z 0-z 1)*(z 0-z 3)*(z 0-z 4)*(z 1-z 3)*(z 1-z 4)*(z 3-z 4)-d 3*(z 0-z 1)*(z 0-z 2)*(z 0-z 4)*(z 1-z 2)*(z 1-z 4)*(z 2-z 4)+d 4*(z 0-z 1)*(z 0-z 2)*(z 0-z 3)*(z 1-z 2)*(z 1-z 3)*(z 2-z 3))*((z 5-z 6)*(z 5-z 7)*(z 6-z 7))
def D (f:X→ℝ) (i:Fin 8) (k:Fin 3) (x:X) := fderiv ℝ f x (Pi.single i (ee k))
instance : (volume:Measure X).IsAddHaarMeasure := Measure.pi.isAddHaarMeasure _
lemma loc (M:ℝ) : IntegrableOn (fun y:Space=>‖y‖⁻¹) (Metric.ball 0 M) := by
 apply integrableOn_ball_of_norm_le_rpow (C:=1) (α:=1)
 all_goals first | (simp [Real.rpow_neg_one]; done) | exact measurable_norm.inv.aestronglyMeasurable
def rep (x:X) : ℝ := ∑ i,∑ j∈Finset.Iio i,1/‖x i-x j‖
def K (f:X→ℝ) (x:X) := ∑ i,∑ k,D f i k x^2/2
section
variable {f:X→ℝ} (h:ContDiff ℝ 1 f) (s:HasCompactSupport f)
include h s
lemma ic {g:X→ℝ} (c:Continuous g) : Integrable (fun x=>g x*f x^2) := by
 simp only [sq]
 exact (c.mul (h.continuous.mul h.continuous)).integrable_of_hasCompactSupport s.mul_left.mul_left
lemma dc (i k) : Continuous (D f i k) := (h.continuous_fderiv (by simp)).clm_apply continuous_const
lemma ik (i k) : Integrable (fun x=>D f i k x^2/2) := by
 simp only [sq]
 --> ⊢ Integrable (fun x => D f i k x * D f i k x / 2) volume
 have t : HasCompactSupport (D f i k) := s.fderiv_apply ℝ _
 exact (((dc h s i k).mul (dc h s i k)).integrable_of_hasCompactSupport t.mul_left).div_const 2
lemma isg (i:Fin 8) (c:Space) {g:X→ℝ} (cg:Continuous g) : Integrable (fun x=>g x/‖x i-c‖*f x^2) := by
 obtain ⟨M,m⟩ := s.isBounded.subset_ball (fun _=>c)
 --> M : ℝ;  m : tsupport f ⊆ Metric.ball (fun x => c) M
 have a (j:Fin 8) : Integrable ((Metric.ball (0:Space) M).indicator (fun y=>if j=i then ‖y‖⁻¹ else 1)) := by
  rw [integrable_indicator_iff measurableSet_ball]
  --> ⊢ IntegrableOn (fun y => if j = i then ‖y‖⁻¹ else 1) (Metric.ball 0 M) volume
  by_cases e:j=i
  --> e : j = i
  · simpa [e] using loc M
  --> e : ¬j = i
  · simp only [e,if_false]; /-> ⊢ IntegrableOn (fun y => 1) (Metric.ball 0 M) volume -/ exact integrableOn_const measure_ball_lt_top.ne
 have b : IntegrableOn (fun x:X=>‖x i-c‖⁻¹) (tsupport f) := by
  refine (Integrable.fintype_prod (fun j=>(a j).comp_sub_right c)).integrableOn.congr_fun (fun x hx=>?_) s.measurableSet
  --> x : Fin 8 → Space;  hx : x ∈ tsupport f
  --> ⊢ (fun x => ∏ i_1, (Metric.ball 0 M).indicator (fun y => if i_1 = i then ‖y‖⁻¹ else 1) (x i_1 - c)) x = ‖x i - c‖⁻¹
  have t j : ‖x j-c‖<M := (norm_le_pi_norm (x-fun _=>c) j).trans_lt (mem_ball_iff_norm.1 (m hx))
  simp [Set.indicator,t]
 have hc := h.continuous
 --> hc : Continuous f
 have d := b.mul_continuousOn (g':=fun x=>g x*f x^2) (by fun_prop) s
 --> d : IntegrableOn (fun x => ‖x i - c‖⁻¹ * (g x * f x ^ 2)) (tsupport f) volume
 refine (d.integrable_of_forall_notMem_eq_zero fun x hx=>by simp [image_eq_zero_of_notMem_tsupport hx]).congr (.of_forall fun x=>by ring)
lemma ibp (i k) {g:Space→ℝ} (c:ContDiff ℝ 1 g) : Integrable (fun x=>G g k (x i)*f x^2) ∧ ∫ x,G g k (x i)*f x^2≤∫ x,D f i k x^2/2 := by
 have c1 := c.continuous_fderiv (by simp)
 --> c1 : Continuous (fderiv ℝ g)
 have c0 := c.continuous
 --> c0 : Continuous g
 have h0 := h.continuous
 --> h0 : Continuous f
 have h1 := dc h s i k
 --> h1 : Continuous (D f i k)
 have a : Integrable (fun x=>G g k (x i)*f x^2) := ic h s (by unfold G; /-> ⊢ Continuous fun x => ((fderiv ℝ g (x i)) (ee k) - g (x i) ^ 2) / 2 -/ fun_prop)
 have b : Integrable (fun x=>fderiv ℝ g (x i) (ee k)*f x^2) := ic h s (by fun_prop)
 have d : Integrable (fun x=>g (x i)*(2*f x*D f i k x)) := Continuous.integrable_of_hasCompactSupport (by fun_prop) s.mul_left.mul_right.mul_left
 have cg : ContDiff ℝ 1 (fun x:X=>g (x i)) := by fun_prop
 have u x : fderiv ℝ (fun x:X=>g (x i)) x (Pi.single i (ee k))=fderiv ℝ g (x i) (ee k) := by
  rw [ld cg,ld c]; /-> ⊢ deriv (fun t => g ((x + t • Pi.single i (ee k)) i)) 0 = deriv (fun t => g (x i + t • ee k)) 0 -/ simp
 have v x : fderiv ℝ (fun x=>f x^2) x (Pi.single i (ee k))=2*f x*D f i k x := by
  rw [((h.differentiable (by simp) x).hasFDerivAt.pow 2).fderiv]; /-> ⊢ ((2 • f x ^ (2 - 1)) • fderiv ℝ f x) (Pi.single i (ee k)) = 2 * f x * D f i k x -/ simp [D]
 have e := integral_mul_fderiv_eq_neg_fderiv_mul_of_integrable (μ:=volume) (f:=fun x:X=>g (x i)) (g:=fun x=>f x^2) (v:=Pi.single i (ee k)) (by simpa only [u] using b) (by simpa only [v] using d) (ic h s cg.continuous) (fun x _=>cg.differentiable (by simp) x) (fun x _=>(h.pow 2).differentiable (by simp) x)
 --> e : ∫ (x : X), g (x i) * (fderiv ℝ (fun x => f x ^ 2) x) (Pi.single i (ee k)) = -∫ (x : X), (fderiv ℝ (fun x => g (x i)) x) (Pi.single i (ee k)) * f x ^ 2
 simp only [u,v] at e
 --> e : ∫ (x : X), g (x i) * (2 * f x * D f i k x) = -∫ (x : X), (fderiv ℝ g (x i)) (ee k) * f x ^ 2
 have l := integral_mono (a.sub (ik h s i k)) ((b.add d).div_const 2) (fun x=>by
  --> x : X
  --> ⊢ ((fun x => G g k (x i) * f x ^ 2) - fun x => D f i k x ^ 2 / 2) x ≤ ((fun x => (fderiv ℝ g (x i)) (ee k) * f x ^ 2) + fun x => g (x i) * (2 * f x * D f i k x)) x / 2
  simp only [Pi.sub_apply,Pi.add_apply,G]; /-> ⊢ ((fderiv ℝ g (x i)) (ee k) - g (x i) ^ 2) / 2 * f x ^ 2 - D f i k x ^ 2 / 2 ≤ ((fderiv ℝ g (x i)) (ee k) * f x ^ 2 + g (x i) * (2 * f x * D f i k x)) / 2 -/ linarith [sq_nonneg (D f i k x+g (x i)*f x)])
 --> l : ∫ (x : X), ((fun x => G g k (x i) * f x ^ 2) - fun x => D f i k x ^ 2 / 2) x ≤ ∫ (x : X), ((fun x => (fderiv ℝ g (x i)) (ee k) * f x ^ 2) + fun x => g (x i) * (2 * f x * D f i k x)) x / 2
 rw [integral_sub' a (ik h s i k),integral_div (2:ℝ) (_+_),integral_add' b d] at l
 --> l : (∫ (a : X), G g k (a i) * f a ^ 2) - ∫ (a : X), D f i k a ^ 2 / 2 ≤ ((∫ (a : X), (fderiv ℝ g (a i)) (ee k) * f a ^ 2) + ∫ (a : X), g (a i) * (2 * f a * D f i k a)) / 2
 exact ⟨a,by linarith⟩
omit h s in
def Lim (f:X→ℝ) (g:ℝ→X→ℝ) := (∀ e,0≤e→Integrable (fun x=>g e x*f x^2)) ∧ Tendsto (fun e=>∫ x,g e x*f x^2) (𝓝[>] 0) (𝓝 (∫ x,g 0 x*f x^2))
omit h s in
lemma Lim.add {a b} (p:Lim f a) (q:Lim f b) : Lim f (fun e x=>a e x+b e x) := by
 simp only [Lim,add_mul]
 --> ⊢ (∀ (e : ℝ), 0 ≤ e → Integrable (fun x => a e x * f x ^ 2 + b e x * f x ^ 2) volume) ∧ Tendsto (fun e => ∫ (x : X), a e x * f x ^ 2 + b e x * f x ^ 2) (𝓝[>] 0) (𝓝 (∫ (x : X), a 0 x * f x ^ 2 + b 0 x * f x ^ 2))
 refine ⟨fun e l=>(p.1 e l).add (q.1 e l),?_⟩
 --> ⊢ Tendsto (fun e => ∫ (x : X), a e x * f x ^ 2 + b e x * f x ^ 2) (𝓝[>] 0) (𝓝 (∫ (x : X), a 0 x * f x ^ 2 + b 0 x * f x ^ 2))
 rw [integral_add (p.1 0 le_rfl) (q.1 0 le_rfl)]
 --> ⊢ Tendsto … (𝓝[>] 0) (𝓝 (∫ (a_1 : X), a 0 a_1 * f a_1 ^ 2 ∂volume + ∫ (a : X), b 0 a * f a ^ 2 ∂volume))
 exact tendsto_nhdsWithin_congr (fun e l=>(integral_add (p.1 e (le_of_lt l)) (q.1 e (le_of_lt l))).symm) (p.2.add q.2)
lemma bl (i:Fin 8) (Z R:ℝ) (c:Space) : Lim f (fun e x=>B Z R ‖x i-c‖ √(‖x i-c‖^2+e)) := by
 simp only [B,sub_eq_add_neg (G:=ℝ)]
 --> ⊢ Lim f fun e x => Z * w R (‖x i - c‖ ^ 2) ^ 2 / √(‖x i - c‖ ^ 2 + e) + -(2 * Z * ‖x i - c‖ * w R (‖x i - c‖ ^ 2) / R ^ 2 + Z ^ 2 * w R (‖x i - c‖ ^ 2) ^ 4 / 2)
 refine Lim.add ?_ ⟨fun _ _=>ic h s (by unfold w; fun_prop),tendsto_const_nhds⟩
 --> ⊢ Lim f fun e x => Z * w R (‖x i - c‖ ^ 2) ^ 2 / √(‖x i - c‖ ^ 2 + e)
 let g (e:ℝ) (x:X) := Z*w R (‖x i-c‖^2)^2/√(‖x i-c‖^2+e)*f x^2
 have a : Integrable (g 0) := by
  simp only [g,add_zero,Real.sqrt_sq (norm_nonneg _)]
  --> ⊢ Integrable (fun x => Z * w R (‖x i - c‖ ^ 2) ^ 2 / ‖x i - c‖ * f x ^ 2) volume
  exact isg h s i c (by unfold w; /-> ⊢ Continuous fun x => Z * max (1 - ‖x i - c‖ ^ 2 / R ^ 2) 0 ^ 2 -/ fun_prop)
 have hm := h.continuous.measurable
 --> hm : Measurable f
 have m e : AEStronglyMeasurable (g e) volume := Measurable.aestronglyMeasurable (by unfold g w; /-> e : ℝ  ⊢ Measurable fun x => Z * max (1 - ‖x i - c‖ ^ 2 / R ^ 2) 0 ^ 2 / √(‖x i - c‖ ^ 2 + e) * f x ^ 2 -/ fun_prop)
 have n : ∀ᵐ x:X,0<‖x i-c‖ := (Measure.ae_eval_ne (fun _:Fin 8=>(volume:Measure Space)) i c).mono fun x t=>norm_pos_iff.2 (sub_ne_zero.2 t)
 have b e (l:0≤e) : ∀ᵐ x,‖g e x‖≤‖g 0 x‖ := by
  filter_upwards [n] with x t
  --> x : X;  t : 0 < ‖x i - c‖
  simp only [g,norm_mul,norm_div,Real.norm_of_nonneg (Real.sqrt_nonneg _)]
  --> ⊢ ‖Z‖ * ‖w R (‖x i - c‖ ^ 2) ^ 2‖ / √(‖x i - c‖ ^ 2 + e) * ‖f x ^ 2‖ ≤ ‖Z‖ * ‖w R (‖x i - c‖ ^ 2) ^ 2‖ / √(‖x i - c‖ ^ 2 + 0) * ‖f x ^ 2‖
  gcongr
 refine ⟨fun e l=>a.mono (m e) (b e l),tendsto_integral_filter_of_dominated_convergence _ (.of_forall m) (eventually_nhdsWithin_of_forall fun e l=>b e (le_of_lt l)) a.norm ?_⟩
 --> ⊢ ∀ᵐ (a : X), Tendsto (fun n => (fun e x => …) n a * f a ^ 2) (𝓝[>] 0) (𝓝 ((fun e x => Z * w R (‖x i - c‖ ^ 2) ^ 2 / √(‖x i - c‖ ^ 2 + e)) 0 a * f a ^ 2))
 filter_upwards [n] with x t
 --> x : X;  t : 0 < ‖x i - c‖
 --> ⊢ Tendsto (fun n => Z * w R (‖x i - c‖ ^ 2) ^ 2 / √(‖x i - c‖ ^ 2 + n) * f x ^ 2) (𝓝[>] 0) (𝓝 (Z * w R (‖x i - c‖ ^ 2) ^ 2 / √(‖x i - c‖ ^ 2 + 0) * f x ^ 2))
 have : ContinuousAt (fun e=>g e x) 0 := (continuousAt_const.div (by fun_prop) (by positivity)).mul continuousAt_const
 exact this.tendsto.mono_left nhdsWithin_le_nhds
lemma iu (i) : Integrable (fun x=>U (x i)*f x^2) := by
 simp only [U,add_mul]
 --> ⊢ Integrable (fun x => 4 / ‖x i - c0‖ * f x ^ 2 + 3 / ‖x i - c1‖ * f x ^ 2 + 1 / ‖x i - c2‖ * f x ^ 2 + 1 / ‖x i - c3‖ * f x ^ 2) volume
 have a c (z:ℝ) := isg h s i c (continuous_const (y:=z))
 --> a : ∀ (c : Space) (z : ℝ), Integrable (fun x => z / ‖x i - c‖ * f x ^ 2) volume
 exact (((a _ _).add (a _ _)).add (a _ _)).add (a _ _)
lemma one (n:∫ x,f x^2=1) (i) : ∫ x,U (x i)*f x^2≤(∫ x,∑ k,D f i k x^2/2)+9.85 := by
 have b := bl h s i
 --> b : ∀ (Z R : ℝ) (c : Space), Lim f fun e x => B Z R ‖x i - c‖ √(‖x i - c‖ ^ 2 + e)
 have l : Lim f (fun e x=>W e (x i)) := (((b _ _ _).add (b _ _ _)).add (b _ _ _)).add (b _ _ _)
 have a : ∫ x,W 0 (x i)*f x^2≤∫ x,∑ k,D f i k x^2/2 := by
  refine le_of_tendsto l.2 (eventually_nhdsWithin_of_forall fun e he=>?_)
  --> e : ℝ;  he : e ∈ Set.Ioi 0
  --> ⊢ ∫ (x : X), (fun e x => W e (x i)) e x * f x ^ 2 ≤ ∫ (x : X), ∑ k, D f i k x ^ 2 / 2
  obtain ⟨g,c,p⟩ := field he
  --> g : Fin 3 → Space → ℝ;  c : ∀ (k : Fin 3), ContDiff ℝ 1 (g k)
  --> p : ∀ (y : Space), W e y ≤ ∑ k, G (g k) k y
  have q k := ibp h s i k (c k)
  --> q : ∀ (k : Fin 3), Integrable (fun x => G (g k) k (x i) * f x ^ 2) volume ∧ ∫ (x : X), G (g k) k (x i) * f x ^ 2 ≤ ∫ (x : X), D f i k x ^ 2 / 2
  refine (integral_mono (l.1 e (le_of_lt he)) (integrable_finset_sum Finset.univ fun k _=>(q k).1) fun x=>?_).trans ?_
  --> x : X  ⊢ (fun e x => W e (x i)) e x * f x ^ 2 ≤ ∑ i_1, G (g i_1) i_1 (x i) * f x ^ 2
  · simp only [←Finset.sum_mul]; /-> ⊢ W e (x i) * f x ^ 2 ≤ (∑ i_1, G (g i_1) i_1 (x i)) * f x ^ 2 -/ exact mul_le_mul_of_nonneg_right (p _) (sq_nonneg _)
  --> ⊢ ∫ (x : X), ∑ i_1, G (g i_1) i_1 (x i) * f x ^ 2 ∂volume ≤ ∫ (x : X), ∑ k, D f i k x ^ 2 / 2
  rw [integral_finset_sum _ fun k _=>(q k).1,integral_finset_sum _ fun k _=>ik h s i k]
  --> ⊢ ∑ i_1, ∫ (a : X), G (g i_1) i_1 (a i) * f a ^ 2 ≤ ∑ i_1, ∫ (a : X), D f i i_1 a ^ 2 / 2
  exact Finset.sum_le_sum fun k _=>(q k).2
 have c := ic h s (continuous_const (y:=9.85))
 --> c : Integrable (fun x => 9.85 * f x ^ 2) volume
 have d := integral_mono (iu h s i) ((l.1 0 le_rfl).add c) (fun x=>by
  --> x : X
  --> ⊢ U (x i) * f x ^ 2 ≤ ((fun x => (fun e x => W e (x i)) 0 x * f x ^ 2) + fun x => 9.85 * f x ^ 2) x
  simp only [Pi.add_apply,←add_mul]; /-> ⊢ U (x i) * f x ^ 2 ≤ (W 0 (x i) + 9.85) * f x ^ 2 -/ exact mul_le_mul_of_nonneg_right (UW _) (sq_nonneg _))
 --> d : ∫ (x : X), U (x i) * f x ^ 2 ≤ ∫ (x : X), ((fun x => (fun e x => W e (x i)) 0 x * f x ^ 2) + fun x => 9.85 * f x ^ 2) x
 rw [integral_add' (l.1 0 le_rfl) c,integral_const_mul,n] at d
 --> d : ∫ (x : X), U (x i) * f x ^ 2 ≤ ∫ (a : X), (fun e x => W e (x i)) 0 a * f a ^ 2 ∂volume + 9.85 * 1
 linarith
lemma both (n:∫ x,f x^2=1) : -72.134 ≤ states.energy f ∧ ((∫ x,K f x)+(∫ x,rep x*f x^2)<0.001→states.energy f<6.669) := by
 have k i := integrable_finset_sum Finset.univ fun k _=>ik h s i k
 --> k : ∀ (i : Fin 8), Integrable (fun a => ∑ i_1, D f i i_1 a ^ 2 / 2) volume
 have a : Integrable (K f) := integrable_finset_sum _ fun i _=>k i
 have b := integrable_finset_sum Finset.univ fun i _=>iu h s i
 --> b : Integrable (fun a => ∑ i, U (a i) * f a ^ 2) volume
 have c := ic h s (continuous_const (y:=nuclearRepulsion nuclei))
 --> c : Integrable (fun x => nuclearRepulsion nuclei * f x ^ 2) volume
 let g x := K f x-(∑ i,U (x i)*f x^2)+nuclearRepulsion nuclei*f x^2
 have ig : Integrable g := (a.sub b).add c
 have e : states.energy f=∫ x,g x+rep x*f x^2 := by
  refine integral_congr_ae (.of_forall fun x=>?_)
  --> x : Fin 8 → Space
  --> ⊢ (fun x => kinetic states.mass f x + states.potential x * f x ^ 2) x = (fun x => g x + rep x * f x ^ 2) x
  have u : kinetic states.mass f x=K f x := by simp [kinetic,states,molecule,Particles.restrict,K,D,ee]
  have v : states.potential x=rep x-(∑ i,U (x i))+nuclearRepulsion nuclei := by
   simp [states,molecule,Particles.restrict,coulomb,nuc,rep,U,add_assoc]
  simp only [u,v,g,←Finset.sum_mul]; /-> ⊢ K f x + (rep x - ∑ i, U (x i) + nuclearRepulsion nuclei) * f x ^ 2 = K f x - (∑ i, U (x i)) * f x ^ 2 + nuclearRepulsion nuclei * f x ^ 2 + rep x * f x ^ 2 -/ ring
 rw [e]
 --> ⊢ -72.134 ≤ ∫ (x : X), g x + rep x * f x ^ 2 ∧ (… → ∫ (x : X), g x + rep x * f x ^ 2 < 6.669)
 by_cases r:Integrable (fun x=>rep x*f x^2)
 swap
 --> r : ¬Integrable (fun x => rep x * f x ^ 2) volume
 · rw [integral_undef fun t=>r ((integrable_add_iff_integrable_right' ig).1 t)]; /-> ⊢ -72.134 ≤ 0 ∧ ((∫ (x : X), K f x) + ∫ (x : X), rep x * f x ^ 2 < 1e-3 → 0 < 6.669) -/ norm_num
 --> r : Integrable (fun x => rep x * f x ^ 2) volume
 have v : ∫ x,g x=_ := integral_add (a.sub b) c
 --> v : ∫ (x : X), g x = (∫ (a : X), K f a - ∑ i, U (a i) * f a ^ 2) + ∫ (a : X), nuclearRepulsion nuclei * f a ^ 2
 rw [integral_sub a b,integral_const_mul,n,integral_finset_sum _ fun i _=>iu h s i] at v
 --> v : ∫ (x : X), g x = ((∫ (a : X), K f a) - ∑ i, ∫ (a : X), U (a i) * f a ^ 2) + nuclearRepulsion nuclei * 1
 rw [integral_add ig r,v]
 --> ⊢ -72.134 ≤ ((∫ (a : X), K f a) - ∑ i, ∫ (a : X), U (a i) * f a ^ 2) + nuclearRepulsion nuclei * 1 + ∫ (a : X), rep a * f a ^ 2 ∧ (… → ((∫ (a : X), K f a) - ∑ i, ∫ (a : X), U (a i) * f a ^ 2) + nuclearRepulsion nuclei * 1 + ∫ (a : X), rep a * f a ^ 2 < 6.669)
 have p : 0≤∫ x,rep x*f x^2 := integral_nonneg fun x=>by unfold rep; /-> x : X  ⊢ 0 x ≤ (∑ i, ∑ j < i, 1 / ‖x i - x j‖) * f x ^ 2 -/ positivity
 have q : 0≤∑ i,∫ x,U (x i)*f x^2 := Finset.sum_nonneg fun i _=>integral_nonneg fun x=>by unfold U; /-> i : Fin 8;  x✝ : i ∈ Finset.univ;  x : X  ⊢ 0 x ≤ (4 / ‖x i - c0‖ + 3 / ‖x i - c1‖ + 1 / ‖x i - c2‖ + 1 / ‖x i - c3‖) * f x ^ 2 -/ positivity
 have t : ∫ x,K f x=_ := integral_finset_sum Finset.univ fun i _=>k i
 --> t : ∫ (x : X), K f x = ∑ i, ∫ (a : X), ∑ k, D f i k a ^ 2 / 2
 have u := Finset.sum_le_sum (s:=Finset.univ) fun i _=>one h s n i
 --> u : ∑ i, ∫ (x : X), U (x i) * f x ^ 2 ≤ ∑ i, ((∫ (x : X), ∑ k, D f i k x ^ 2 / 2) + 9.85)
 rw [Finset.sum_add_distrib,←t,Fin.sum_const,nsmul_eq_mul] at u
 --> u : ∑ i, ∫ (x : X), U (x i) * f x ^ 2 ≤ (∫ (x : X), K f x) + ↑8 * 9.85
 push_cast at u
 --> u : ∑ i, ∫ (x : X), U (x i) * f x ^ 2 ≤ (∫ (x : X), K f x) + 8 * 9.85
 exact ⟨by linarith [nr.1],fun _=>by linarith [nr.2]⟩
end
def Q (x:X) := P (fun i=>x i 2) (fun i=>x i 0*x i 1)
set_option maxRecDepth 20000
set_option maxHeartbeats 8000000
lemma qp : Pauli 5 Q := by
 intro i j a b x
 --> i j : Fin 8;  a : i ≠ j;  b : ↑i < 5 ↔ ↑j < 5;  x : Fin 8 → Space  ⊢ Q (x ∘ ⇑(Equiv.swap i j)) = -Q x
 fin_cases i <;> fin_cases j <;> first | exact absurd rfl a | exact absurd b (by decide) | (simp only [Q,P,Function.comp,Equiv.swap_apply_def,Fin.reduceFinMk,Fin.reduceEq,↓reduceIte]; ring)
lemma qs : PureSpin 5 Q := by
 intro j a x
 --> j : Fin 8;  a : 5 ≤ ↑j;  x : Fin 8 → Space  ⊢ Q x = ∑ i with ↑i < 5, Q (x ∘ ⇑(Equiv.swap i j))
 rw [Finset.sum_filter,Fin.sum_univ_eight]
 --> ⊢ Q x = (((((((if ↑0 < 5 then Q (x ∘ ⇑(Equiv.swap 0 j)) else 0) + if ↑1 < 5 then Q (x ∘ ⇑(Equiv.swap 1 j)) else 0) + if ↑2 < 5 then Q (x ∘ ⇑(Equiv.swap 2 j)) else 0) + if ↑3 < 5 then Q (x ∘ ⇑(Equiv.swap 3 j)) else 0) + if ↑4 < 5 then Q (x ∘ ⇑(Equiv.swap 4 j)) else 0) + if ↑5 < 5 then Q (x ∘ ⇑(Equiv.swap 5 j)) else 0) + if ↑6 < 5 then Q (x ∘ ⇑(Equiv.swap 6 j)) else 0) + if ↑7 < 5 then Q (x ∘ ⇑(Equiv.swap 7 j)) else 0
 fin_cases j <;> first | exact absurd a (by decide) | (simp [Q,P,Equiv.swap_apply_def]; ring)
lemma qa : HasAxialMomentum 2 Q := by
 intro t x
 --> t : ℝ;  x : Fin 8 → Space
 --> ⊢ Q (rotateAboutZ t ∘ x) + Q (rotateAboutZ (-t) ∘ x) = 2 * Real.cos (↑2 * t) * Q x
 have l (z a b d:Fin 8→ℝ) (c:ℝ) (h:∀ i,a i=c*d i-b i) : P z a+P z b=c*P z d := by
  simp only [P,h]; ring
 refine l (fun i=>x i 2) _ _ _ _ fun i=>?_
 --> i : Fin 8
 --> ⊢ ((rotateAboutZ t ∘ x) i).ofLp 0 * ((rotateAboutZ t ∘ x) i).ofLp 1 = 2 * Real.cos (↑2 * t) * ((x i).ofLp 0 * (x i).ofLp 1) - ((rotateAboutZ (-t) ∘ x) i).ofLp 0 * ((rotateAboutZ (-t) ∘ x) i).ofLp 1
 simp [rotateAboutZ,Real.cos_two_mul']; /-> ⊢ (Real.cos t * (x i).ofLp 0 - Real.sin t * (x i).ofLp 1) * (Real.sin t * (x i).ofLp 0 + Real.cos t * (x i).ofLp 1) = 2 * (Real.cos t ^ 2 - Real.sin t ^ 2) * ((x i).ofLp 0 * (x i).ofLp 1) - (Real.cos t * (x i).ofLp 0 + Real.sin t * (x i).ofLp 1) * (-(Real.sin t * (x i).ofLp 0) + Real.cos t * (x i).ofLp 1) -/ ring
def cut (x:X) := expNegInvGlue (400-∑ i,‖x i‖^2)
def ff (x:X) := cut x*Q x
lemma sm : ContDiff ℝ (⊤:ℕ∞) ff := by
 refine ContDiff.mul (expNegInvGlue.contDiff.comp (contDiff_const.sub (ContDiff.sum fun i _=>ContDiff.norm_sq ℝ (by fun_prop)))) ?_
 --> ⊢ ContDiff ℝ (↑⊤) Q
 have c (i:Fin 8) (k:Fin 3) : ContDiff ℝ (⊤:ℕ∞) (fun x:X=>x i k) := by fun_prop
 unfold Q P
 beta_reduce
 repeat' first | with_reducible exact c _ _ | apply ContDiff.mul | apply ContDiff.sub | apply ContDiff.add
lemma cs : HasCompactSupport ff := by
 refine HasCompactSupport.intro (isCompact_closedBall (0:X) 20) fun x h=>?_
 --> x : X;  h : x ∉ Metric.closedBall 0 20  ⊢ ff x = 0
 rw [mem_closedBall_zero_iff,pi_norm_le_iff_of_nonneg (by norm_num)] at h
 --> h : ¬∀ (i : Fin 8), ‖x i‖ ≤ 20
 push Not at h
 --> h : ∃ i, 20 < ‖x i‖
 obtain ⟨i,h⟩ := h
 --> i : Fin 8;  h : 20 < ‖x i‖
 have := Finset.single_le_sum (fun j _=>sq_nonneg ‖x j‖) (Finset.mem_univ i)
 --> this : ‖x i‖ ^ 2 ≤ ∑ x_1, ‖x x_1‖ ^ 2
 rw [ff,cut,expNegInvGlue.zero_of_nonpos (by nlinarith),zero_mul]
lemma np : 0<∫ x,ff x^2 := by
 have i := ic (sm.of_le (by simp)) cs (continuous_const (y:=1))
 --> i : Integrable (fun x => 1 * ff x ^ 2) volume
 simp only [one_mul] at i
 --> i : Integrable (fun x => ff x ^ 2) volume
 refine integral_pos_of_integrable_nonneg_nonzero (x:=fun i:Fin 8=>!₂[if i=0 then 1 else 0,1,(i.val:ℝ)]) (sm.continuous.pow 2) i (fun x=>sq_nonneg _) (pow_ne_zero _ (mul_ne_zero (expNegInvGlue.pos_of_pos ?_).ne' ?_))
 --> ⊢ 0 < 400 - ∑ i, ‖(fun i => !₂[if i = 0 then 1 else 0, 1, ↑↑i]) i‖ ^ 2
 · simp [EuclideanSpace.norm_sq_eq,Fin.sum_univ_eight,Fin.sum_univ_three] <;> norm_num
 --> ⊢ (Q fun i => !₂[if i = 0 then 1 else 0, 1, ↑↑i]) ≠ 0
 · simp [Q,P] <;> norm_num
lemma al (a t:ℝ) : states.Allowed (fun x=>a*ff (t•x)) := by
 have c (x:X) (e:Equiv.Perm (Fin 8)) : cut (x∘e)=cut x := congrArg (fun s=>expNegInvGlue (400-s)) (Equiv.sum_comp e fun i=>‖x i‖^2)
 have d (x:X) (e:Equiv.Perm (Fin 8)) : t•(x∘e)=(t•x)∘e := rfl
 refine ⟨fun i j u v x=>?_,fun j u x=>?_,fun u x=>?_⟩
 --> i j : Fin 8;  u : i ≠ j;  v : ↑i < 5 ↔ ↑j < 5;  x : Fin 8 → Space
 --> ⊢ (fun x => a * ff (t • x)) (x ∘ ⇑(Equiv.swap i j)) = -(fun x => a * ff (t • x)) x
 · simp only [d,ff,c,qp i j u v]; /-> ⊢ a * (cut (t • x) * -Q (t • x)) = -(a * (cut (t • x) * Q (t • x))) -/ ring
 --> j : Fin 8;  u : 5 ≤ ↑j;  x : Fin 8 → Space
 --> ⊢ (fun x => a * ff (t • x)) x = ∑ i with ↑i < 5, (fun x => a * ff (t • x)) (x ∘ ⇑(Equiv.swap i j))
 · simp only [d,ff,c,←Finset.mul_sum]; /-> ⊢ a * (cut (t • x) * Q (t • x)) = a * (cut (t • x) * ∑ i with ↑i < 5, Q ((t • x) ∘ ⇑(Equiv.swap i j))) -/ rw [←qs j u]
 --> u : ℝ;  x : Fin 8 → Space
 --> ⊢ (fun x => a * ff (t • x)) (rotateAboutZ u ∘ x) + (fun x => a * ff (t • x)) (rotateAboutZ (-u) ∘ x) = 2 * Real.cos (↑2 * u) * (fun x => a * ff (t • x)) x
 have e v : t•(rotateAboutZ v∘x)=rotateAboutZ v∘(t•x) := by
  ext i k; /-> i : Fin 8;  k : Fin 3  ⊢ ((t • rotateAboutZ v ∘ x) i).ofLp k = ((rotateAboutZ v ∘ (t • x)) i).ofLp k -/ fin_cases k <;> simp [rotateAboutZ] <;> ring
 have n v y : ‖rotateAboutZ v y‖^2=‖y‖^2 := by
  simp [EuclideanSpace.norm_sq_eq,Fin.sum_univ_three,rotateAboutZ]
  --> ⊢ (Real.cos v * y.ofLp 0 - Real.sin v * y.ofLp 1) ^ 2 + (Real.sin v * y.ofLp 0 + Real.cos v * y.ofLp 1) ^ 2 = y.ofLp 0 ^ 2 + y.ofLp 1 ^ 2
  linear_combination (y 0^2+y 1^2)*Real.sin_sq_add_cos_sq v
 have r v (y:X) : cut (rotateAboutZ v∘y)=cut y := by simp only [cut,Function.comp,n]
 simp only [e,ff,r]
 --> ⊢ a * (cut (t • x) * Q (rotateAboutZ u ∘ (t • x))) + a * (cut (t • x) * Q (rotateAboutZ (-u) ∘ (t • x))) = 2 * Real.cos (↑2 * u) * (a * (cut (t • x) * Q (t • x)))
 linear_combination a*cut (t•x)*qa u (t•x)
lemma up : ∃ f,states.IsState f∧states.energy f<6.669 := by
 let N:=∫ x,ff x^2
 have hN : 0<N := np
 let E (t:ℝ) := t^2/N*(∫ x,K ff x)+t/N*∫ x,rep x*ff x^2
 have c : Continuous E := by unfold E; /-> ⊢ Continuous fun t => (t ^ 2 / N * ∫ (x : X), K ff x) + t / N * ∫ (x : X), rep x * ff x ^ 2 -/ fun_prop
 have v : ∀ᶠ t in 𝓝 0,E t<0.001 := (c.tendsto 0).eventually (gt_mem_nhds (by norm_num [E]))
 obtain ⟨t,p,l⟩ := v.exists_gt
 --> t : ℝ;  p : 0 < t;  l : E t < 1e-3
 obtain ⟨a,ha⟩ : ∃ a:ℝ,a^2=t^24/N := ⟨_,Real.sq_sqrt (by positivity)⟩
 have sc (g:X→ℝ) (b:ℝ) : ∫ x,b*a^2*g (t•x)=b/N*∫ x,g x := by
  have d : Module.finrank ℝ X=24 := by simp [Module.finrank_pi_fintype]
  rw [integral_const_mul,Measure.integral_comp_smul_of_nonneg volume g t (hR:=p.le),d,ha,smul_eq_mul]
  --> ⊢ b * (t ^ 24 / N) * ((t ^ 24)⁻¹ * ∫ (x : X), g x) = b / N * ∫ (x : X), g x
  field_simp
 let f (x:X) := a*ff (t•x)
 have h : ContDiff ℝ (⊤:ℕ∞) f := contDiff_const.mul (sm.comp (by fun_prop))
 have s : HasCompactSupport f := (cs.comp_smul p.ne').mul_left
 have n : ∫ x,f x^2=1 := by
  have := (sc (fun x=>ff x^2) 1).trans (one_div_mul_cancel hN.ne')
  --> this : ∫ (x : X), 1 * a ^ 2 * ff (t • x) ^ 2 = 1
  simpa only [f,mul_pow,one_mul] using this
 refine ⟨f,⟨h,s,al a t,n⟩,(both (h.of_le (by simp)) s n).2 (lt_of_eq_of_lt ?_ l)⟩
 --> ⊢ (∫ (x : X), K f x) + ∫ (x : X), rep x * f x ^ 2 = E t
 have d i k x : D f i k x=a*t*D ff i k (t•x) := by
  have e : fderiv ℝ f x=_ := (((sm.differentiable (by simp) (t•x)).hasFDerivAt.comp x ((hasFDerivAt_id (𝕜:=ℝ) x).const_smul t)).const_mul a).fderiv
  --> e : fderiv ℝ f x = a • fderiv ℝ ff (t • x) ∘SL (t • ContinuousLinearMap.id ℝ X)
  simp [D,e,mul_assoc]
 have k x : K f x=t^2*a^2*K ff (t•x) := by
  simp only [K,d,Fin.sum_univ_eight,Fin.sum_univ_three]; ring
 have r x : rep x*f x^2=t*a^2*(rep (t•x)*ff (t•x)^2) := by
  have : rep (t•x)=rep x*t⁻¹ := by simp [rep,←smul_sub,norm_smul,abs_of_pos p,Finset.sum_mul]
  simp only [this,f]; /-> ⊢ rep x * (a * ff (t • x)) ^ 2 = t * a ^ 2 * (rep x * t⁻¹ * ff (t • x) ^ 2) -/ field_simp
 simp only [k,r]
 --> ⊢ (∫ (x : X), t ^ 2 * a ^ 2 * K ff (t • x)) + ∫ (x : X), t * a ^ 2 * (rep (t • x) * ff (t • x) ^ 2) = E t
 rw [sc (K ff),sc (fun x=>rep x*ff x^2)]
theorem main : Facts → Claim (-72.134) ∧ ¬Claim (6.669) := by
 intro _
 --> a✝ : Facts
 obtain ⟨f,s,e⟩ := up
 --> f : (Fin 8 → Space) → ℝ;  s : states.IsState f;  e : states.energy f < 6.669
 have l : ∀ y∈states.energy '' {f|states.IsState f},-72.134≤y := by
  rintro _ ⟨g,h,rfl⟩
  --> g : (Fin 8 → Space) → ℝ;  h : g ∈ {f | states.IsState f}  ⊢ -72.134 ≤ states.energy g
  exact (both (h.1.of_le (by simp)) h.2.1 h.2.2.2).1
 exact ⟨le_csInf ⟨_,f,s,rfl⟩ l,not_le.2 ((csInf_le ⟨_,l⟩ ⟨f,s,rfl⟩).trans_lt e)⟩
```
